# H₈²⁺: excitation energy: bounds proved in Lean

## Problem

I want rigorous lower and upper bounds on an excitation energy, in hartree, of H₈²⁺ as a straight chain of 8 nuclei with neighbours about 5 bohr apart. It is the lowest energy among states with the symmetry ⁵Πg (total spin 2, orbital angular momentum ±1 about the axis, even under inversion), minus the lowest among states with the symmetry ⁵Σg⁺ (total spin 2, orbital angular momentum 0 about the axis, even under reflection in a plane that contains the axis, even under inversion). The Hamiltonian is the nonrelativistic Coulomb one, with fixed point nuclei, and the energy includes their repulsion. The Lean file below gives their positions in bohr.

## Result

The exact value is between -9.843 and 9.84301.

## The claim in Lean 4

```lean
import Mathlib

open MeasureTheory

abbrev Space := EuclideanSpace ℝ (Fin 3)

/-- `N` quantum particles: their masses, their potential energy, and a condition on their wave function. -/
structure Particles (N : ℕ) where
  mass : Fin N → ℝ
  potential : (Fin N → Space) → ℝ
  Allowed : ((Fin N → Space) → ℝ) → Prop

def Particles.IsState {N : ℕ} (S : Particles N) (ψ : (Fin N → Space) → ℝ) : Prop :=
  ContDiff ℝ (⊤ : ℕ∞) ψ ∧ HasCompactSupport ψ ∧ S.Allowed ψ ∧ ∫ x, ψ x ^ 2 = 1

noncomputable def kinetic {N : ℕ} (mass : Fin N → ℝ) (ψ : (Fin N → Space) → ℝ)
    (x : Fin N → Space) : ℝ :=
  ∑ i, ∑ k, fderiv ℝ ψ x (Pi.single i (EuclideanSpace.single k 1)) ^ 2 / (2 * mass i)

noncomputable def Particles.energy {N : ℕ} (S : Particles N) (ψ : (Fin N → Space) → ℝ) : ℝ :=
  ∫ x, (kinetic S.mass ψ x + S.potential x * ψ x ^ 2)

noncomputable def Particles.groundEnergy {N : ℕ} (S : Particles N) : ℝ :=
  sInf (S.energy '' {ψ | S.IsState ψ})

/-- The Pauli principle for electrons, of which the first `up` have spin up and the rest spin down. -/
def Pauli {N : ℕ} (up : ℕ) (ψ : (Fin N → Space) → ℝ) : Prop :=
  ∀ i j : Fin N, i ≠ j → (i.val < up ↔ j.val < up) → ∀ x, ψ (x ∘ Equiv.swap i j) = -ψ x

/-- The Coulomb energy of electrons at `x`, among nuclei given as (charge, position). -/
noncomputable def coulomb {N : ℕ} (nuclei : List (ℝ × Space)) (x : Fin N → Space) : ℝ :=
  ∑ i, ((∑ j ∈ Finset.Iio i, 1 / ‖x i - x j‖) - (nuclei.map fun n => n.1 / ‖x i - n.2‖).sum)

/-- The Coulomb repulsion of the nuclei, with each pair counted once. -/
noncomputable def nuclearRepulsion : List (ℝ × Space) → ℝ
  | [] => 0
  | n :: rest => (rest.map fun m => n.1 * m.1 / ‖n.2 - m.2‖).sum + nuclearRepulsion rest

/-- `N` electrons, `up` of them with spin up, among fixed nuclei. -/
noncomputable def molecule (N up : ℕ) (nuclei : List (ℝ × Space)) : Particles N where
  mass _ := 1
  potential x := coulomb nuclei x + nuclearRepulsion nuclei
  Allowed := Pauli up

/-- The same particles, with a further condition on their wave function. -/
def Particles.restrict {N : ℕ} (S : Particles N) (P : ((Fin N → Space) → ℝ) → Prop) : Particles N :=
  { S with Allowed := fun ψ => S.Allowed ψ ∧ P ψ }

/-- The same particles, with `V` added to their potential energy. -/
def Particles.perturb {N : ℕ} (S : Particles N) (V : (Fin N → Space) → ℝ) : Particles N :=
  { S with potential := fun x => S.potential x + V x }

/-- The energy levels, by the min-max principle. They are counted from 0, with multiplicity. -/
noncomputable def Particles.level {N : ℕ} (S : Particles N) (k : ℕ) : ℝ :=
  sInf {E | ∃ ψ : Fin (k + 1) → (Fin N → Space) → ℝ, ∀ c : Fin (k + 1) → ℝ, ∑ a, c a ^ 2 = 1 →
    S.IsState (∑ a, c a • ψ a) ∧ S.energy (∑ a, c a • ψ a) ≤ E}

noncomputable def mean {N : ℕ} (f ψ : (Fin N → Space) → ℝ) : ℝ :=
  ∫ x, f x * ψ x ^ 2

/-- The value of `A` in the ground state, or its least value if there are several: the lower limit of
`A ψ` as the energy of `ψ` tends to the lowest. -/
noncomputable def Particles.groundValue {N : ℕ} (S : Particles N) (A : ((Fin N → Space) → ℝ) → ℝ) : ℝ :=
  sSup {a | ∃ ε > 0, ∀ ψ, S.IsState ψ → S.energy ψ ≤ S.groundEnergy + ε → a ≤ A ψ}

/-- Fock's condition that the spin can't be raised. With `Pauli up`, it makes the total spin exactly `up - N / 2`. -/
def PureSpin {N : ℕ} (up : ℕ) (ψ : (Fin N → Space) → ℝ) : Prop :=
  ∀ j : Fin N, up ≤ j.val → ∀ x, ψ x = ∑ i : Fin N with i.val < up, ψ (x ∘ Equiv.swap i j)

/-- Applying `g` to all the positions at once multiplies `ψ` by `s`. -/
def HasSign {N : ℕ} (g : Space → Space) (s : ℝ) (ψ : (Fin N → Space) → ℝ) : Prop :=
  ∀ x, ψ (g ∘ x) = s * ψ x

noncomputable def rotateAboutZ (θ : ℝ) (r : Space) : Space :=
  !₂[Real.cos θ * r 0 - Real.sin θ * r 1, Real.sin θ * r 0 + Real.cos θ * r 1, r 2]

/-- `ψ` combines only the total orbital angular momenta `m` and `-m` about the z axis. -/
def HasAxialMomentum {N : ℕ} (m : ℕ) (ψ : (Fin N → Space) → ℝ) : Prop :=
  ∀ θ x, ψ (rotateAboutZ θ ∘ x) + ψ (rotateAboutZ (-θ) ∘ x) = 2 * Real.cos (m * θ) * ψ x

noncomputable def nuclei : List (ℝ × Space) :=
  [(1, !₂[0, 0, -17.5]), (1, !₂[0, 0, -12.5]), (1, !₂[0, 0, -7.5]),
   (1, !₂[0, 0, -2.5]), (1, !₂[0, 0, 2.5]), (1, !₂[0, 0, 7.5]),
   (1, !₂[0, 0, 12.5]), (1, !₂[0, 0, 17.5])]

noncomputable def reference : Particles 6 :=
  (molecule 6 5 nuclei).restrict fun ψ =>
    PureSpin 5 ψ ∧
    HasAxialMomentum 0 ψ ∧
    HasSign (fun r => !₂[r 0, -r 1, r 2]) 1 ψ ∧
    HasSign (fun r => -r) 1 ψ

noncomputable def states : Particles 6 :=
  (molecule 6 5 nuclei).restrict fun ψ =>
    PureSpin 5 ψ ∧
    HasAxialMomentum 1 ψ ∧
    HasSign (fun r => -r) 1 ψ

noncomputable def quantity : ℝ :=
  states.groundEnergy - reference.groundEnergy

def Claim (bound : ℝ) : Prop :=
  bound ≤ quantity
```

No numerical facts are assumed, so `Facts` below is just `True`.

## Proof

Comments that start with `-->` or `/->` are Lean's own output: what is new in the first goal and its hypotheses before the next tactic, apart from very long entries. In them, … is a subterm that hasn't changed since that goal or hypothesis was last shown.

```lean
noncomputable section
open Filter Topology Real
abbrev X := Fin 6 → Space
instance : (volume : Measure X).IsAddHaarMeasure := Measure.pi.isAddHaarMeasure _
def ev (i:Fin 6) (k:Fin 3) : X := Pi.single i (EuclideanSpace.single k 1)
structure G (p:X→ℝ) : Prop where
 d : ContDiff ℝ (⊤:ℕ∞) p
 c : HasCompactSupport p
variable {p:X→ℝ}
lemma cd (h:ContDiff ℝ (⊤:ℕ∞) p) (v:X) : Continuous fun x=>fderiv ℝ p x v :=
 (h.continuous_fderiv (by simp)).clm_apply continuous_const
lemma G.j (h:G p) {g:X→ℝ} (c:Continuous g) : Integrable fun x=>g x*p x :=
 (c.mul h.d.continuous).integrable_of_hasCompactSupport h.c.mul_left
lemma G.i (h:G p) {g:X→ℝ} (c:Continuous g) : Integrable fun x=>g x*p x^2 := by
 simpa [sq,mul_assoc] using h.j (c.mul h.d.continuous)
lemma G.k (h:G p) (v:X) : Integrable fun x=>fderiv ℝ p x v^2 := by
 simp only [sq]
 --> ⊢ Integrable (fun x => (fderiv ℝ p x) v * (fderiv ℝ p x) v) volume
 exact ((cd h.d v).mul (cd h.d v)).integrable_of_hasCompactSupport (h.c.fderiv_apply ℝ v).mul_left
lemma ibp (h:G p) (g d:X→ℝ) (v:X) (c:ContDiff ℝ (⊤:ℕ∞) g)
 (e:∀x,HasDerivAt (fun t:ℝ=>g (x+t•v)) (d x) 0) :
 Integrable (fun x=>(d x-g x^2)*p x^2) ∧ ∫x,(d x-g x^2)*p x^2 ≤ ∫x,fderiv ℝ p x v^2 := by
 have dg:=c.differentiable (by simp)
 --> dg : Differentiable ℝ g
 have dp:=h.d.differentiable (by simp)
 --> dp : Differentiable ℝ p
 obtain rfl : d=fun x=>fderiv ℝ g x v := funext fun x=>(e x).unique ((dg x).hasFDerivAt.hasLineDerivAt v)
 --> ⊢ Integrable (fun x => ((fun x => (fderiv ℝ g x) v) x - g x ^ 2) * p x ^ 2) volume ∧ ∫ (x : X), ((fun x => (fderiv ℝ g x) v) x - g x ^ 2) * p x ^ 2 ≤ ∫ (x : X), (fderiv ℝ p x) v ^ 2
 have q (x) : fderiv ℝ (fun x=>p x^2) x v=2*fderiv ℝ p x v*p x := by
  rw [((dp x).hasFDerivAt.pow 2).fderiv];simp;/-> ⊢ 2 * p x * (fderiv ℝ p x) v = 2 * (fderiv ℝ p x) v * p x -/ ring
 have a:=h.i (cd c v)
 --> a : Integrable (fun x => (fderiv ℝ g x) v * p x ^ 2) volume
 have b:Integrable fun x=>g x*fderiv ℝ (fun x=>p x^2) x v := by
  simp only [q,←mul_assoc]
  --> ⊢ Integrable (fun x => g x * 2 * (fderiv ℝ p x) v * p x) volume
  exact h.j ((c.continuous.mul continuous_const).mul (cd h.d v))
 have f:=integral_mul_fderiv_eq_neg_fderiv_mul_of_integrable a b (h.i c.continuous) (fun x _=>dg x) (fun x _=>(dp x).pow 2)
 --> f : ∫ (x : X), g x * (fderiv ℝ (fun x => p x ^ 2) x) v = -∫ (x : X), (fderiv ℝ g x) v * p x ^ 2
 have i:Integrable fun x=>(fderiv ℝ g x v-g x^2)*p x^2:=h.i ((cd c v).sub (c.continuous.pow 2))
 have m:=integral_mono i ((a.add b).add (h.k v)) (fun x=>by
  --> x : X
  --> ⊢ ((fderiv ℝ g x) v - g x ^ 2) * p x ^ 2 ≤ (((fun x => (fderiv ℝ g x) v * p x ^ 2) + fun x => g x * (fderiv ℝ (fun x => p x ^ 2) x) v) + fun x => (fderiv ℝ p x) v ^ 2) x
  simp only [Pi.add_apply,q];/-> ⊢ … ≤ (fderiv ℝ g x) v * p x ^ 2 + g x * (2 * (fderiv ℝ p x) v * p x) + (fderiv ℝ p x) v ^ 2 -/ nlinarith [sq_nonneg (g x*p x+fderiv ℝ p x v)])
 --> m : ∫ (x : X), ((fderiv ℝ g x) v - g x ^ 2) * p x ^ 2 ≤ ∫ (x : X), (((fun x => (fderiv ℝ g x) v * p x ^ 2) + fun x => g x * (fderiv ℝ (fun x => p x ^ 2) x) v) + fun x => (fderiv ℝ p x) v ^ 2) x
 rw [integral_add' (a.add b) (h.k v),integral_add' a b] at m
 --> m : … ≤ ((∫ (a : X), (fderiv ℝ g a) v * p a ^ 2) + ∫ (a : X), g a * (fderiv ℝ (fun x => p x ^ 2) a) v) + ∫ (a : X), (fderiv ℝ p a) v ^ 2
 exact ⟨i,by linarith⟩
def K:ℝ:=π/5
lemma kp:0<K:=by unfold K;/-> ⊢ 0 < π / 5 -/ positivity
def U (k:Fin 3) (z:ℝ):ℝ:=if k=2 then sin (K*(z+17.5))/K else z
def C (k:Fin 3) (z:ℝ):ℝ:=if k=2 then cos (K*(z+17.5)) else 1
def B (k:Fin 3) (z:ℝ):ℝ:=if k=2 then -K^2*U k z else 0
@[fun_prop] lemma uc (k):ContDiff ℝ (⊤:ℕ∞) (U k):=by unfold U;/-> ⊢ ContDiff ℝ ↑⊤ fun z => if k = 2 then sin (K * (z + 17.5)) / K else z -/ split_ifs <;> fun_prop
@[fun_prop] lemma cc (k):ContDiff ℝ (⊤:ℕ∞) (C k):=by unfold C;/-> ⊢ ContDiff ℝ ↑⊤ fun z => if k = 2 then cos (K * (z + 17.5)) else 1 -/ split_ifs <;> fun_prop
lemma du (k z):HasDerivAt (fun t=>U k (z+t)) (C k z) 0 ∧ HasDerivAt (fun t=>C k (z+t)) (B k z) 0:=by
 have a:=(hasDerivAt_id' (0:ℝ)).const_add z
 --> a : HasDerivAt (fun x => z + x) 1 0
 have b:=(a.add_const 17.5).const_mul K
 --> b : HasDerivAt (fun y => K * (z + y + 17.5)) (K * 1) 0
 have:=kp
 --> this : 0 < K
 unfold B U C;split_ifs
 --> h✝ : k = 2
 --> ⊢ HasDerivAt (fun t => sin (K * (z + t + 17.5)) / K) (cos (K * (z + 17.5))) 0 ∧ HasDerivAt (fun t => cos (K * (z + t + 17.5))) (-K ^ 2 * (sin (K * (z + 17.5)) / K)) 0
 · exact ⟨(b.sin.div_const K).congr_deriv (by rw [add_zero];field_simp),b.cos.congr_deriv (by rw [add_zero];/-> ⊢ -sin (K * (z + 17.5)) * (K * 1) = -K ^ 2 * (sin (K * (z + 17.5)) / K) -/ field_simp)⟩
 --> h✝ : ¬k = 2  ⊢ HasDerivAt (fun t => z + t) 1 0 ∧ HasDerivAt (fun t => 1) 0 0
 · exact ⟨a,hasDerivAt_const _ _⟩
def S (e:ℝ) (r:Space):=√(e+∑k,U k (r k)^2)
def F (e:ℝ) (r:Space) (k:Fin 3):=U k (r k)*C k (r k)/S e r
def D (e:ℝ) (r:Space) (k:Fin 3):=(C k (r k)^2+U k (r k)*B k (r k)-F e r k^2)/S e r
lemma one (h:G p) {e:ℝ} (he:0<e) (i k):
 Integrable (fun x:X=>(D e (x i) k-F e (x i) k^2)*p x^2) ∧ ∫x:X,(D e (x i) k-F e (x i) k^2)*p x^2 ≤ ∫x,fderiv ℝ p x (ev i k)^2:=by
 apply ibp h
 --> ⊢ ContDiff ℝ ↑⊤ fun x => F e (x i) k
 · unfold F S
   --> ⊢ ContDiff ℝ ↑⊤ fun x => U k ((x i).ofLp k) * C k ((x i).ofLp k) / √(e + ∑ k, U k ((x i).ofLp k) ^ 2)
   exact ContDiff.div (by fun_prop) (ContDiff.sqrt (by fun_prop) fun x=>by positivity) fun x=>by positivity
 --> ⊢ ∀ (x : X), HasDerivAt (fun t => F e ((x + t • ev i k) i) k) (D e (x i) k) 0
 intro x
 --> x : X
 obtain ⟨a,b⟩:=du k (x i k)
 --> a : HasDerivAt (fun t => U k ((x i).ofLp k + t)) (C k ((x i).ofLp k)) 0
 --> b : HasDerivAt (fun t => C k ((x i).ofLp k + t)) (B k ((x i).ofLp k)) 0
 have z:0<e+∑k,U k (x i k)^2:=by positivity
 have s:=(((a.fun_pow 2).sub_const (U k (x i k)^2)).add_const (e+∑k,U k (x i k)^2)).sqrt (by simpa using z.ne')
 --> s : HasDerivAt (fun y => √(U k ((x i).ofLp k + y) ^ 2 - U k ((x i).ofLp k) ^ 2 + (e + ∑ k, U k ((x i).ofLp k) ^ 2))) (↑2 * U k ((x i).ofLp k + 0) ^ (2 - 1) * C k ((x i).ofLp k) / (2 * √(U k ((x i).ofLp k + 0) ^ 2 - U k ((x i).ofLp k) ^ 2 + (e + ∑ k, U k ((x i).ofLp k) ^ 2)))) 0
 have d:=(a.fun_mul b).fun_div s (by simpa using (sqrt_pos.2 z).ne')
 refine (d.congr_deriv ?_).congr_of_eventuallyEq (.of_forall fun t=>?_)
 · simp [D,F,S];field_simp
 --> t : ℝ
 --> ⊢ … t = (fun y => U k ((x i).ofLp k + y) * C k ((x i).ofLp k + y) / √(U k ((x i).ofLp k + y) ^ 2 - U k ((x i).ofLp k) ^ 2 + (e + ∑ k, U k ((x i).ofLp k) ^ 2))) t
 · fin_cases k <;> simp [F,S,ev,Fin.sum_univ_three] <;> congr 2 <;> ring
lemma loc {e:ℝ} (he:0<e) (r):2*(1/S e r)-1.395≤∑k,(D e r k-F e r k^2):=by
 have s:0<S e r:=by unfold S;/-> ⊢ 0 < √(e + ∑ k, U k (r.ofLp k) ^ 2) -/ positivity
 have q:S e r^2=e+∑k,U k (r k)^2:=sq_sqrt (by positivity)
 have k:=kp
 --> k : 0 < K
 have c:C 2 (r 2)^2=1-K^2*U 2 (r 2)^2:=by simp [C,U,cos_sq'];/-> ⊢ sin (K * (r.ofLp 2 + 17.5)) ^ 2 = K ^ 2 * (sin (K * (r.ofLp 2 + 17.5)) / K) ^ 2 -/ field_simp
 let y:=K*U 2 (r 2)^2/S e r
 have c0 (z):C 0 z=1:=rfl
 have c1 (z):C 1 z=1:=rfl
 have f:∑k,F e r k^2≤1-y^2:=by
  simp only [Fin.sum_univ_three,F,y,div_pow,mul_pow,c,c0,c1] at q ⊢
  --> q : S e r ^ 2 = e + (U 0 (r.ofLp 0) ^ 2 + U 1 (r.ofLp 1) ^ 2 + U 2 (r.ofLp 2) ^ 2)
  --> ⊢ U 0 (r.ofLp 0) ^ 2 * 1 ^ 2 / S e r ^ 2 + U 1 (r.ofLp 1) ^ 2 * 1 ^ 2 / S e r ^ 2 + U 2 (r.ofLp 2) ^ 2 * (1 - K ^ 2 * U 2 (r.ofLp 2) ^ 2) / S e r ^ 2 ≤ 1 - K ^ 2 * (U 2 (r.ofLp 2) ^ 2) ^ 2 / S e r ^ 2
  field_simp;/-> ⊢ U 0 (r.ofLp 0) ^ 2 + U 1 (r.ofLp 1) ^ 2 + U 2 (r.ofLp 2) ^ 2 * (1 - U 2 (r.ofLp 2) ^ 2 * K ^ 2) ≤ S e r ^ 2 - U 2 (r.ofLp 2) ^ 4 * K ^ 2 -/ nlinarith
 have d:∑k,D e r k=2*(1/S e r)-2*K*y+(1-∑k,F e r k^2)/S e r:=by
  simp [Fin.sum_univ_three,D,c,c0,c1,B,y];/-> ⊢ (1 - F e r 0 ^ 2) / S e r + (1 - F e r 1 ^ 2) / S e r + (1 - K ^ 2 * U 2 (r.ofLp 2) ^ 2 + -(U 2 (r.ofLp 2) * (K ^ 2 * U 2 (r.ofLp 2))) - F e r 2 ^ 2) / S e r = 2 * (S e r)⁻¹ - 2 * K * (K * U 2 (r.ofLp 2) ^ 2 / S e r) + (1 - (F e r 0 ^ 2 + F e r 1 ^ 2 + F e r 2 ^ 2)) / S e r -/ ring
 have:0≤(1-∑k,F e r k^2)/S e r:=div_nonneg (by nlinarith [sq_nonneg y]) s.le
 have:K^2≤0.395:=by unfold K;/-> ⊢ (π / 5) ^ 2 ≤ 0.395 -/ nlinarith only [pi_pos,pi_lt_d4]
 rw [Finset.sum_sub_distrib];/-> ⊢ 2 * (1 / S e r) - 1.395 ≤ ∑ x, D e r x - ∑ x, F e r x ^ 2 -/ linarith [sq_nonneg (y-K)]
def R (r:Space) (n:Fin 8):ℝ:=‖r-!₂[0,0,5*(n.val:ℝ)-17.5]‖
lemma rp (r n):0≤R r n:=norm_nonneg _
lemma rs (r n):R r n^2=r 0^2+r 1^2+(r 2+17.5-5*n.val)^2:=by
 simp [R,EuclideanSpace.norm_sq_eq,Fin.sum_univ_three];/-> ⊢ (r.ofLp 2 - (5 * ↑↑n - 17.5)) ^ 2 = (r.ofLp 2 + 17.5 - 5 * ↑↑n) ^ 2 -/ ring
lemma near {e:ℝ} (he:0<e) (r n):R r n/(R r n^2+e)≤1/S e r:=by
 have s:0<S e r:=by unfold S;positivity
 have q:S e r^2=e+∑k,U k (r k)^2:=sq_sqrt (by positivity)
 have u:U 2 (r 2)^2≤(r 2+17.5-5*n.val)^2:=by
  rw [U,if_pos rfl,div_pow,div_le_iff₀ (pow_pos kp 2),show K*(r 2+17.5)=K*(r 2+17.5-5*n.val)+n.val*π by unfold K;ring,sin_add_nat_mul_pi,mul_pow,pow_right_comm,neg_one_sq,one_pow]
  --> ⊢ 1 * sin (K * (r.ofLp 2 + 17.5 - 5 * ↑↑n)) ^ 2 ≤ (r.ofLp 2 + 17.5 - 5 * ↑↑n) ^ 2 * K ^ 2
  linarith [sin_sq_le_sq (x:=K*(r 2+17.5-5*n.val))]
 rw [Fin.sum_univ_three,show U 0 (r 0)=r 0 from rfl,show U 1 (r 1)=r 1 from rfl] at q
 --> q : S e r ^ 2 = e + (r.ofLp 0 ^ 2 + r.ofLp 1 ^ 2 + U 2 (r.ofLp 2) ^ 2)
 rw [div_le_div_iff₀ (by positivity) s]
 --> ⊢ R r n * S e r ≤ 1 * (R r n ^ 2 + e)
 linarith [rs r n,sq_nonneg (R r n-S e r)]
def L (j:ℕ) (n:Fin 8):ℚ:=max (j/20-5*n.val) (5*n.val-(j+1)/20)
lemma tab:∀j<701,∃n:Fin 8,(∀m∈Finset.univ.erase n,0<L j m) ∧ ∑m∈Finset.univ.erase n,1/L j m≤943/1000:=by decide +kernel
lemma cell (r):∃j<701,∀n,(L j n:ℝ)≤R r n:=by
 let z:=max 0 (min 35 (r 2+17.5))
 have a:=Nat.floor_le (show 0≤20*z by positivity)
 --> a : ↑⌊20 * z⌋₊ ≤ 20 * z
 have b:=Nat.lt_floor_add_one (20*z)
 --> b : 20 * z < ↑⌊20 * z⌋₊ + 1
 have c:z≤35:=by simp [z]
 refine ⟨⌊20*z⌋₊,(Nat.floor_lt (by positivity)).2 (by push_cast;linarith),fun n=>?_⟩
 --> n : Fin 8  ⊢ ↑(L ⌊20 * z⌋₊ n) ≤ R r n
 have r0:=rp r n
 --> r0 : 0 ≤ R r n
 obtain ⟨u,v⟩:=abs_le_of_sq_le_sq' (show (r 2+17.5-5*n.val)^2≤R r n^2 by rw [rs];exact le_add_of_nonneg_left (by positivity)) r0
 --> u : -R r n ≤ r.ofLp 2 + 17.5 - 5 * ↑↑n;  v : r.ofLp 2 + 17.5 - 5 * ↑↑n ≤ R r n
 have:(n.val:ℝ)≤7:=by exact_mod_cast n.is_le
 have:(0:ℝ)≤n.val:=by positivity
 have:z≤5*n.val+R r n:=max_le (by linarith) (min_le_of_right_le (by linarith))
 have:5*n.val-R r n≤z:=le_max_of_le_right (le_min (by linarith) (by linarith))
 unfold L;push_cast;/-> ⊢ max (↑⌊20 * z⌋₊ / 20 - 5 * ↑↑n) (5 * ↑↑n - (↑⌊20 * z⌋₊ + 1) / 20) ≤ R r n -/ apply max_le <;> linarith
def W (e:ℝ) (r:Space):=∑n,R r n/(R r n^2+e)
lemma wb {e:ℝ} (he:0<e) (r):W e r≤(∑k,(D e r k-F e r k^2))/2+1.6405:=by
 obtain ⟨j,a,b⟩:=cell r
 --> j : ℕ;  a : j < 701;  b : ∀ (n : Fin 8), ↑(L j n) ≤ R r n
 obtain ⟨n,c,d⟩:=tab j a
 --> n : Fin 8;  c : ∀ m ∈ Finset.univ.erase n, 0 < L j m
 --> d : ∑ m ∈ Finset.univ.erase n, 1 / L j m ≤ 943 / 1000
 have d':=(Rat.cast_le (K:=ℝ)).2 d
 --> d' : ↑(∑ m ∈ Finset.univ.erase n, 1 / L j m) ≤ ↑(943 / 1000)
 push_cast at d'
 --> d' : ∑ x ∈ Finset.univ.erase n, 1 / ↑(L j x) ≤ 943 / 1000
 have:∑m∈Finset.univ.erase n,R r m/(R r m^2+e)≤∑m∈Finset.univ.erase n,1/(L j m:ℝ):=Finset.sum_le_sum fun m h=>by
  --> m : Fin 8;  h : m ∈ Finset.univ.erase n  ⊢ R r m / (R r m ^ 2 + e) ≤ 1 / ↑(L j m)
  rw [div_le_div_iff₀ (by positivity) (by exact_mod_cast c m h)];/-> ⊢ R r m * ↑(L j m) ≤ 1 * (R r m ^ 2 + e) -/ nlinarith [b m,rp r m]
 rw [W,←Finset.add_sum_erase _ _ (Finset.mem_univ n)]
 --> ⊢ R r n / (R r n ^ 2 + e) + ∑ x ∈ Finset.univ.erase n, R r x / (R r x ^ 2 + e) ≤ …
 linarith [near he r n,loc he r]
abbrev T (p:X→ℝ):=kinetic (fun _=>1) p
lemma te (x):T p x=∑a:Fin 6×Fin 3,fderiv ℝ p x (ev a.1 a.2)^2/2:=by simp [T,kinetic,ev,Fintype.sum_prod_type]
lemma G.t (h:G p):Integrable (T p):=by
 rw [funext (te (p:=p))];/-> ⊢ Integrable (fun x => ∑ a, (fderiv ℝ p x) (ev a.1 a.2) ^ 2 / 2) volume -/ exact integrable_finset_sum _ fun _ _=>(h.k _).div_const _
def A (p:X→ℝ) (e:ℝ) (x:X):=(∑i,W e (x i))*p x^2
lemma ap {e:ℝ} (he:0≤e) (x):0≤A p e x:=by unfold A W R;/-> ⊢ 0 ≤ (∑ i, ∑ n, ‖x i - !₂[0, 0, 5 * ↑↑n - 17.5]‖ / (‖x i - !₂[0, 0, 5 * ↑↑n - 17.5]‖ ^ 2 + e)) * p x ^ 2 -/ positivity
lemma reg (h:G p) (n:∫x,p x^2=1) {e:ℝ} (he:0<e):Integrable (A p e) ∧ ∫x,A p e x≤(∫x,T p x)+9.843:=by
 have a:Integrable (A p e):=h.i (continuous_finset_sum _ fun i _=>continuous_finset_sum _ fun m _=>
  Continuous.div (by unfold R;fun_prop) (by unfold R;fun_prop) fun x=>by positivity)
 have b:=fun (a:Fin 6×Fin 3) (_:a∈Finset.univ)=>(one h he a.1 a.2).1.div_const 2
 --> b : ∀ a ∈ Finset.univ, Integrable (fun x => (D e (x a.1) a.2 - F e (x a.1) a.2 ^ 2) * p x ^ 2 / 2) volume
 have c:=integrable_finset_sum _ b
 --> c : Integrable (fun a => ∑ i, (D e (a i.1) i.2 - F e (a i.1) i.2 ^ 2) * p a ^ 2 / 2) volume
 have d:=h.i (continuous_const (y:=9.843))
 --> d : Integrable (fun x => 9.843 * p x ^ 2) volume
 refine ⟨a,(integral_mono a (c.add d) fun x=>?_).trans ?_⟩
 --> x : X
 --> ⊢ A p e x ≤ ((fun a => ∑ i, (D e (a i.1) i.2 - F e (a i.1) i.2 ^ 2) * p a ^ 2 / 2) + fun x => 9.843 * p x ^ 2) x
 · refine (mul_le_mul_of_nonneg_right (Finset.sum_le_sum fun i _=>wb he (x i)) (sq_nonneg (p x))).trans (le_of_eq ?_)
   --> ⊢ (∑ i, ((∑ k, (D e (x i) k - F e (x i) k ^ 2)) / 2 + 1.6405)) * p x ^ 2 = …
   simp only [Pi.add_apply,Fintype.sum_prod_type,Fin.sum_univ_six,Fin.sum_univ_three];ring
 --> ⊢ ∫ (x : X), ((fun a => ∑ i, (D e (a i.1) i.2 - F e (a i.1) i.2 ^ 2) * p a ^ 2 / 2) + fun x => 9.843 * p x ^ 2) x ≤ …
 simp only [te]
 --> ⊢ … ≤ (∫ (x : Fin 6 → Space), ∑ a, (fderiv ℝ p x) (ev a.1 a.2) ^ 2 / 2) + 9.843
 rw [integral_add' c d,integral_const_mul,n,mul_one,integral_finset_sum _ b,integral_finset_sum _ fun _ _=>(h.k _).div_const _]
 --> ⊢ (∑ i, ∫ (a : X), …) + 9.843 ≤ (∑ i, ∫ (a : X), (fderiv ℝ p a) (ev i.1 i.2) ^ 2 / 2) + 9.843
 refine add_le_add (Finset.sum_le_sum fun a _=>?_) le_rfl
 --> a : Fin 6 × Fin 3;  x✝ : a ∈ Finset.univ
 --> ⊢ ∫ (a_1 : X), (D e (a_1 a.1) a.2 - F e (a_1 a.1) a.2 ^ 2) * p a_1 ^ 2 / 2 ≤ ∫ (a_1 : X), (fderiv ℝ p a_1) (ev a.1 a.2) ^ 2 / 2
 simp only [integral_div];/-> ⊢ (∫ (a_1 : X), …) / 2 ≤ (∫ (a_1 : X), (fderiv ℝ p a_1) (ev a.1 a.2) ^ 2) / 2 -/ linarith [(one h he a.1 a.2).2]
lemma att (h:G p) (n:∫x,p x^2=1):Integrable (A p 0) ∧ ∫x,A p 0 x≤(∫x,T p x)+9.843:=by
 have e (m:ℕ):(0:ℝ)<1/(m+1):=by positivity
 have t (x):Tendsto (fun m:ℕ=>A p (1/(m+1)) x) atTop (𝓝 (A p 0 x)):=by
  refine (tendsto_finset_sum _ fun i _=>tendsto_finset_sum _ fun k _=>?_).mul_const _
  --> i : Fin 6;  x✝¹ : i ∈ Finset.univ;  k : Fin 8;  x✝ : k ∈ Finset.univ
  --> ⊢ Tendsto (fun m => R (x i) k / (R (x i) k ^ 2 + 1 / (↑m + 1))) atTop (𝓝 (R (x i) k / (R (x i) k ^ 2 + 0)))
  by_cases z:R (x i) k=0
  --> z : R (x i) k = 0
  · simp [z]
  --> z : ¬R (x i) k = 0
  exact tendsto_const_nhds.div (tendsto_one_div_add_atTop_nhds_zero_nat.const_add _) (by simpa)
 have r:=fun m=>reg h n (e m)
 --> r : ∀ (m : ℕ), Integrable (A p (1 / (↑m + 1))) volume ∧ ∫ (x : X), A p (1 / (↑m + 1)) x ≤ (∫ (x : Fin 6 → Space), T p x) + 9.843
 have m:=aestronglyMeasurable_of_tendsto_ae atTop (fun m=>(r m).1.1) (.of_forall t)
 --> m : AEStronglyMeasurable (A p 0) volume
 have z:0≤ᵐ[volume] A p 0:=.of_forall (ap le_rfl)
 have f:=lintegral_liminf_le' (u:=atTop) fun m=>(r m).1.aemeasurable.ennreal_ofReal
 --> f : ∫⁻ (a : X), liminf (fun i => ENNReal.ofReal (A p (1 / (↑i + 1)) a)) atTop ≤ liminf (fun i => ∫⁻ (a : X), ENNReal.ofReal (A p (1 / (↑i + 1)) a)) atTop
 simp only [fun x=>(ENNReal.tendsto_ofReal (t x)).liminf_eq] at f
 --> f : ∫⁻ (a : X), ENNReal.ofReal (A p 0 a) ≤ …
 have b:∫⁻x,ENNReal.ofReal (A p 0 x)≤ENNReal.ofReal ((∫x,T p x)+9.843):=by
  refine f.trans (liminf_le_of_frequently_le' (.of_forall fun m=>?_))
  --> m : ℕ
  --> ⊢ ∫⁻ (a : X), ENNReal.ofReal (A p (1 / (↑m + 1)) a) ≤ ENNReal.ofReal ((∫ (x : Fin 6 → Space), T p x) + 9.843)
  rw [←ofReal_integral_eq_lintegral_ofReal (r m).1 (.of_forall (ap (e m).le))]
  --> ⊢ ENNReal.ofReal (∫ (x : X), A p (1 / (↑m + 1)) x) ≤ ENNReal.ofReal ((∫ (x : Fin 6 → Space), T p x) + 9.843)
  exact ENNReal.ofReal_le_ofReal (r m).2
 refine ⟨⟨m,(hasFiniteIntegral_iff_ofReal z).2 (b.trans_lt ENNReal.ofReal_lt_top)⟩,?_⟩
 --> ⊢ ∫ (x : X), A p 0 x ≤ (∫ (x : Fin 6 → Space), T p x) + 9.843
 rw [integral_eq_lintegral_of_nonneg_ae z m]
 --> ⊢ (∫⁻ (a : X), ENNReal.ofReal (A p 0 a)).toReal ≤ (∫ (x : Fin 6 → Space), T p x) + 9.843
 exact ENNReal.toReal_le_of_le_ofReal (by simp only [te];positivity) b
def N:=nuclearRepulsion nuclei
lemma nb:0≤N ∧ N≤9:=by
 have (a b:ℝ):‖(!₂[0,0,a]:Space)-!₂[0,0,b]‖=|a-b|:=by
  simp [EuclideanSpace.norm_eq,Fin.sum_univ_three,sqrt_sq_eq_abs]
 norm_num [N,nuclei,nuclearRepulsion,this]
def J (p:X→ℝ) (x:X):=(∑i,∑j∈Finset.Iio i,1/‖x i-x j‖)*p x^2
abbrev M (P:(X→ℝ)→Prop):=(molecule 6 5 nuclei).restrict P
lemma en {P} (s:(M P).IsState p):(M P).energy p=0 ∨ (M P).energy p=(∫x,T p x)+N-(∫x,A p 0 x)+∫x,J p x:=by
 have h:G p:=⟨s.1,s.2.1⟩
 have a:=(att h s.2.2.2).1
 --> a : Integrable (A p 0) volume
 have b:=h.i (continuous_const (y:=N))
 --> b : Integrable (fun x => N * p x ^ 2) volume
 have c:=(h.t.add b).sub a
 --> c : Integrable ((T p + fun x => N * p x ^ 2) - A p 0) volume
 have w (r:Space):(nuclei.map fun n=>n.1/‖r-n.2‖).sum=W 0 r:=by
  have (a:ℝ):a/(a^2+0)=1/a:=by simp [sq]
  simp only [W,this]
  --> ⊢ (List.map (fun n => n.1 / ‖r - n.2‖) nuclei).sum = ∑ x, 1 / R r x
  norm_num [nuclei,R,Fin.sum_univ_succ]
 have e:(M P).energy p=∫x,(T p+(fun x=>N*p x^2)-A p 0+J p) x:=by
  unfold Particles.energy;congr 1;ext x
  --> x : Fin 6 → Space
  --> ⊢ kinetic (M P).mass p x + (M P).potential x * p x ^ 2 = ((T p + fun x => N * p x ^ 2) - A p 0 + J p) x
  simp only [M,Particles.restrict,molecule,coulomb,w,Finset.sum_sub_distrib,Pi.add_apply,Pi.sub_apply,A,J,N,T];/-> ⊢ kinetic (fun x => 1) p x + (∑ x_1, ∑ j < x_1, 1 / ‖x x_1 - x j‖ - ∑ x_1, W 0 (x x_1) + nuclearRepulsion nuclei) * p x ^ 2 = kinetic (fun x => 1) p x + nuclearRepulsion nuclei * p x ^ 2 - (∑ x_1, W 0 (x x_1)) * p x ^ 2 + (∑ x_1, ∑ j < x_1, 1 / ‖x x_1 - x j‖) * p x ^ 2 -/ ring
 rw [e]
 --> ⊢ ∫ (x : Fin 6 → Space), ((T p + fun x => N * p x ^ 2) - A p 0 + J p) x = 0 ∨ ∫ (x : Fin 6 → Space), ((T p + fun x => N * p x ^ 2) - A p 0 + J p) x = …
 by_cases j:Integrable (J p)
 --> j : Integrable (J p) volume
 · right;/-> ⊢ ∫ (x : Fin 6 → Space), ((T p + fun x => N * p x ^ 2) - A p 0 + J p) x = ((∫ (x : Fin 6 → Space), T p x) + N - ∫ (x : X), A p 0 x) + ∫ (x : X), J p x -/ rw [integral_add' c j,integral_sub' (h.t.add b) a,integral_add' h.t b,integral_const_mul,s.2.2.2,mul_one]
 --> j : ¬Integrable (J p) volume
 · exact .inl (integral_undef fun i=>j ((integrable_add_iff_integrable_right c).1 i))
lemma low {P} (s:(M P).IsState p):N-9.843≤(M P).energy p:=by
 have:0≤∫x,J p x:=by unfold J;/-> ⊢ 0 ≤ ∫ (x : X), (∑ i, ∑ j < i, 1 / ‖x i - x j‖) * p x ^ 2 -/ positivity
 rcases en s with e|e <;> linarith [nb.2,(att ⟨s.1,s.2.1⟩ s.2.2.2).2]
lemma bounds (P:(X→ℝ)→Prop) (H:∀(p:X→ℝ) (c t:ℝ),P p→P fun x:X=>c*p (t•x)):N-9.843≤(M P).groundEnergy ∧ (M P).groundEnergy≤N:=by
 unfold Particles.groundEnergy
 --> ⊢ N - 9.843 ≤ sInf ((M P).energy '' {ψ | (M P).IsState ψ}) ∧ sInf ((M P).energy '' {ψ | (M P).IsState ψ}) ≤ N
 set Z:=(M P).energy '' {p|(M P).IsState p}
 --> ⊢ N - 9.843 ≤ sInf Z ∧ sInf Z ≤ N
 rcases Z.eq_empty_or_nonempty with e|e
 --> e : Z = ∅
 · rw [e,Real.sInf_empty];/-> ⊢ N - 9.843 ≤ 0 ∧ 0 ≤ N -/ constructor <;> linarith [nb.1,nb.2]
 --> e : Z.Nonempty
 have l:∀z∈Z,N-9.843≤z:=by rintro _ ⟨p,s,rfl⟩;/-> p : (Fin 6 → Space) → ℝ;  s : p ∈ {p | (M P).IsState p}  ⊢ N - 9.843 ≤ (M P).energy p -/ exact low s
 refine ⟨le_csInf e l,?_⟩
 --> ⊢ sInf Z ≤ N
 obtain ⟨_,p,⟨d,c,⟨a,b⟩,n⟩,_⟩:=e
 --> w✝ : ℝ;  p : (Fin 6 → Space) → ℝ;  right✝ : (M P).energy p = w✝;  d : ContDiff ℝ (↑⊤) p
 --> c : HasCompactSupport p;  n : ∫ (x : Fin 6 → Space), p x ^ 2 = 1;  a : (molecule 6 5 nuclei).Allowed p
 --> b : P p
 let f (t:ℝ):=N+t^2*(∫x,T p x)+t*∫x,J p x
 have ft:Tendsto f (𝓝[>]0) (𝓝 N):=((show Continuous f by fun_prop).tendsto' 0 N (by simp [f])).mono_left nhdsWithin_le_nhds
 refine ge_of_tendsto ft (eventually_nhdsWithin_of_forall fun t (ht:0<t)=>?_)
 --> t : ℝ;  ht : 0 < t  ⊢ sInf Z ≤ f t
 let q (x:X):=t^9*p (t•x)
 have sc (g:X→ℝ):∫x,t^18*g (t•x)=∫x,g x:=by
  rw [integral_const_mul,Measure.integral_comp_smul_of_nonneg volume g t (hR:=ht.le),show Module.finrank ℝ X=18 by simp [X,Module.finrank_pi_fintype],smul_eq_mul]
  --> ⊢ t ^ 18 * ((t ^ 18)⁻¹ * ∫ (x : X), g x) = ∫ (x : X), g x
  field_simp
 have s:(M P).IsState q:=by
  refine ⟨by fun_prop,(c.comp_smul ht.ne').mul_left,⟨fun i j u v x=>?_,H _ _ _ b⟩,?_⟩
  --> i j : Fin 6;  u : i ≠ j;  v : ↑i < 5 ↔ ↑j < 5;  x : Fin 6 → Space  ⊢ q (x ∘ ⇑(Equiv.swap i j)) = -q x
  · exact (congrArg (t^9*·) (a i j u v (t•x))).trans (mul_neg _ _)
  --> ⊢ ∫ (x : Fin 6 → Space), q x ^ 2 = 1
  · rw [←n,←sc fun x=>p x^2];congr 1;ext x;simp only [q];/-> x : Fin 6 → Space  ⊢ (t ^ 9 * p (t • x)) ^ 2 = t ^ 18 * p (t • x) ^ 2 -/ ring
 have dq (x v):fderiv ℝ q x v=t^10*fderiv ℝ p (t•x) v:=by
  have z:HasFDerivAt q _ x:=((d.differentiable (by simp) (t•x)).hasFDerivAt.comp x ((hasFDerivAt_id (𝕜:=ℝ) x).const_smul t)).const_mul (t^9)
  --> z : HasFDerivAt q (t ^ 9 • fderiv ℝ p (t • x) ∘SL (t • ContinuousLinearMap.id ℝ X)) x
  rw [z.fderiv];simp;/-> ⊢ t ^ 9 * (t * (fderiv ℝ p (t • x)) v) = t ^ 10 * (fderiv ℝ p (t • x)) v -/ ring
 have u:∫x,T q x=t^2*∫x,T p x:=by
  rw [←sc (T p),←integral_const_mul];congr 1;ext x
  --> x : Fin 6 → Space  ⊢ T q x = t ^ 2 * (t ^ 18 * T p (t • x))
  simp only [te,dq,Finset.mul_sum];congr 1;ext a;/-> a : Fin 6 × Fin 3  ⊢ (t ^ 10 * (fderiv ℝ p (t • x)) (ev a.1 a.2)) ^ 2 / 2 = t ^ 2 * (t ^ 18 * ((fderiv ℝ p (t • x)) (ev a.1 a.2) ^ 2 / 2)) -/ ring
 have v:∫x,J q x=t*∫x,J p x:=by
  rw [←sc (J p),←integral_const_mul];congr 1;ext x
  --> x : X  ⊢ J q x = t * (t ^ 18 * J p (t • x))
  simp only [J,q,Finset.sum_mul,Finset.mul_sum,Pi.smul_apply,←smul_sub,norm_smul,norm_of_nonneg ht.le]
  --> ⊢ ∑ x_1, ∑ i < x_1, 1 / ‖x x_1 - x i‖ * (t ^ 9 * p (t • x)) ^ 2 = ∑ x_1, ∑ i < x_1, t * (t ^ 18 * (1 / (t * ‖x x_1 - x i‖) * p (t • x) ^ 2))
  refine Finset.sum_congr rfl fun i _=>Finset.sum_congr rfl fun j _=>?_
  --> i : Fin 6;  x✝¹ : i ∈ Finset.univ;  j : Fin 6;  x✝ : j ∈ Finset.Iio i
  --> ⊢ 1 / ‖x i - x j‖ * (t ^ 9 * p (t • x)) ^ 2 = t * (t ^ 18 * (1 / (t * ‖x i - x j‖) * p (t • x) ^ 2))
  field_simp
 have:=csInf_le ⟨_,l⟩ (show _∈Z from ⟨q,s,rfl⟩)
 --> this : sInf Z ≤ (M P).energy q
 have:0≤∫x,J q x:=by unfold J;/-> ⊢ 0 ≤ ∫ (x : X), (∑ i, ∑ j < i, 1 / ‖x i - x j‖) * q x ^ 2 -/ positivity
 have:0≤∫x,T q x:=by simp only [te];/-> ⊢ 0 ≤ ∫ (x : Fin 6 → Space), ∑ a, (fderiv ℝ q x) (ev a.1 a.2) ^ 2 / 2 -/ positivity
 have:0≤∫x,A q 0 x:=integral_nonneg (ap le_rfl)
 simp only [f];/-> ⊢ sInf Z ≤ (N + t ^ 2 * ∫ (x : Fin 6 → Space), T p x) + t * ∫ (x : X), J p x -/ rcases en s with e|e <;> linarith [nb.1]
lemma s1 (c t:ℝ) (h:PureSpin 5 p):PureSpin 5 fun x=>c*p (t•x):=by
 intro j a x
 --> j : Fin 6;  a : 5 ≤ ↑j;  x : Fin 6 → Space
 --> ⊢ (fun x => c * p (t • x)) x = ∑ i with ↑i < 5, (fun x => c * p (t • x)) (x ∘ ⇑(Equiv.swap i j))
 exact (congrArg (c*·) (h j a (t•x))).trans (Finset.mul_sum _ _ _)
lemma s2 {m} (c t:ℝ) (h:HasAxialMomentum m p):HasAxialMomentum m fun x=>c*p (t•x):=by
 intro a x
 --> a : ℝ;  x : Fin 6 → Space
 --> ⊢ (fun x => c * p (t • x)) (rotateAboutZ a ∘ x) + (fun x => c * p (t • x)) (rotateAboutZ (-a) ∘ x) = 2 * cos (↑m * a) * (fun x => c * p (t • x)) x
 have this (a:ℝ):t•(rotateAboutZ a∘x)=rotateAboutZ a∘(t•x):=by
  ext i k;/-> i : Fin 6;  k : Fin 3  ⊢ ((t • rotateAboutZ a ∘ x) i).ofLp k = ((rotateAboutZ a ∘ (t • x)) i).ofLp k -/ fin_cases k <;> simp [rotateAboutZ] <;> ring
 simp only [this];/-> ⊢ c * p (rotateAboutZ a ∘ (t • x)) + c * p (rotateAboutZ (-a) ∘ (t • x)) = 2 * cos (↑m * a) * (c * p (t • x)) -/ linear_combination c*h a (t•x)
lemma s3 {g} (c t:ℝ) (h:HasSign g 1 p) (e:∀r,t•g r=g (t•r)):HasSign g 1 fun x=>c*p (t•x):=by
 intro x
 --> x : Fin 6 → Space  ⊢ (fun x => c * p (t • x)) (g ∘ x) = 1 * (fun x => c * p (t • x)) x
 have:t•(g∘x)=g∘(t•x):=funext fun i=>e _
 simp only [this,h (t•x),one_mul]
theorem main : Facts → Claim (-9.843) ∧ ¬Claim (9.84301) :=
 by
 intro _
 --> a✝ : Facts
 have a:N-9.843≤ states.groundEnergy ∧ states.groundEnergy≤N:=bounds _ fun p c t h=>⟨s1 c t h.1,s2 c t h.2.1,s3 c t h.2.2 (by simp)⟩
 have b:N-9.843≤reference.groundEnergy ∧ reference.groundEnergy≤N:=bounds _ fun p c t h=>⟨s1 c t h.1,s2 c t h.2.1,s3 c t h.2.2.1 (by intro r;ext k;fin_cases k <;> simp),s3 c t h.2.2.2 (by simp)⟩
 unfold Claim quantity
 --> ⊢ -9.843 ≤ states.groundEnergy - reference.groundEnergy ∧ ¬9.84301 ≤ states.groundEnergy - reference.groundEnergy
 constructor <;> linarith [a.1,a.2,b.1,b.2]
```
